# BeLiH₂⁺: ³Δ: bounds proved in Lean

## Problem

I want rigorous lower and upper bounds on the lowest energy, in hartree, of the cluster BeLiH₂⁺, among states with the symmetry ³Δ (total spin 1, orbital angular momentum ±2 about the axis). The Hamiltonian is the nonrelativistic Coulomb one, with fixed point nuclei, and the energy includes their repulsion. The Lean file below gives their positions in bohr.

## Result

The exact value is between -57.18035 and 6.66686.

## The claim in Lean 4

```lean
import Mathlib

open MeasureTheory

abbrev Space := EuclideanSpace ℝ (Fin 3)

/-- `N` quantum particles: their masses, their potential energy, and a condition on their wave function. -/
structure Particles (N : ℕ) where
  mass : Fin N → ℝ
  potential : (Fin N → Space) → ℝ
  Allowed : ((Fin N → Space) → ℝ) → Prop

def Particles.IsState {N : ℕ} (S : Particles N) (ψ : (Fin N → Space) → ℝ) : Prop :=
  ContDiff ℝ (⊤ : ℕ∞) ψ ∧ HasCompactSupport ψ ∧ S.Allowed ψ ∧ ∫ x, ψ x ^ 2 = 1

noncomputable def kinetic {N : ℕ} (mass : Fin N → ℝ) (ψ : (Fin N → Space) → ℝ)
    (x : Fin N → Space) : ℝ :=
  ∑ i, ∑ k, fderiv ℝ ψ x (Pi.single i (EuclideanSpace.single k 1)) ^ 2 / (2 * mass i)

noncomputable def Particles.energy {N : ℕ} (S : Particles N) (ψ : (Fin N → Space) → ℝ) : ℝ :=
  ∫ x, (kinetic S.mass ψ x + S.potential x * ψ x ^ 2)

noncomputable def Particles.groundEnergy {N : ℕ} (S : Particles N) : ℝ :=
  sInf (S.energy '' {ψ | S.IsState ψ})

/-- The Pauli principle for electrons, of which the first `up` have spin up and the rest spin down. -/
def Pauli {N : ℕ} (up : ℕ) (ψ : (Fin N → Space) → ℝ) : Prop :=
  ∀ i j : Fin N, i ≠ j → (i.val < up ↔ j.val < up) → ∀ x, ψ (x ∘ Equiv.swap i j) = -ψ x

/-- The Coulomb energy of electrons at `x`, among nuclei given as (charge, position). -/
noncomputable def coulomb {N : ℕ} (nuclei : List (ℝ × Space)) (x : Fin N → Space) : ℝ :=
  ∑ i, ((∑ j ∈ Finset.Iio i, 1 / ‖x i - x j‖) - (nuclei.map fun n => n.1 / ‖x i - n.2‖).sum)

/-- The Coulomb repulsion of the nuclei, with each pair counted once. -/
noncomputable def nuclearRepulsion : List (ℝ × Space) → ℝ
  | [] => 0
  | n :: rest => (rest.map fun m => n.1 * m.1 / ‖n.2 - m.2‖).sum + nuclearRepulsion rest

/-- `N` electrons, `up` of them with spin up, among fixed nuclei. -/
noncomputable def molecule (N up : ℕ) (nuclei : List (ℝ × Space)) : Particles N where
  mass _ := 1
  potential x := coulomb nuclei x + nuclearRepulsion nuclei
  Allowed := Pauli up

/-- The same particles, with a further condition on their wave function. -/
def Particles.restrict {N : ℕ} (S : Particles N) (P : ((Fin N → Space) → ℝ) → Prop) : Particles N :=
  { S with Allowed := fun ψ => S.Allowed ψ ∧ P ψ }

/-- The same particles, with `V` added to their potential energy. -/
def Particles.perturb {N : ℕ} (S : Particles N) (V : (Fin N → Space) → ℝ) : Particles N :=
  { S with potential := fun x => S.potential x + V x }

/-- The energy levels, by the min-max principle. They are counted from 0, with multiplicity. -/
noncomputable def Particles.level {N : ℕ} (S : Particles N) (k : ℕ) : ℝ :=
  sInf {E | ∃ ψ : Fin (k + 1) → (Fin N → Space) → ℝ, ∀ c : Fin (k + 1) → ℝ, ∑ a, c a ^ 2 = 1 →
    S.IsState (∑ a, c a • ψ a) ∧ S.energy (∑ a, c a • ψ a) ≤ E}

noncomputable def mean {N : ℕ} (f ψ : (Fin N → Space) → ℝ) : ℝ :=
  ∫ x, f x * ψ x ^ 2

/-- The value of `A` in the ground state, or its least value if there are several: the lower limit of
`A ψ` as the energy of `ψ` tends to the lowest. -/
noncomputable def Particles.groundValue {N : ℕ} (S : Particles N) (A : ((Fin N → Space) → ℝ) → ℝ) : ℝ :=
  sSup {a | ∃ ε > 0, ∀ ψ, S.IsState ψ → S.energy ψ ≤ S.groundEnergy + ε → a ≤ A ψ}

/-- Fock's condition that the spin can't be raised. With `Pauli up`, it makes the total spin exactly `up - N / 2`. -/
def PureSpin {N : ℕ} (up : ℕ) (ψ : (Fin N → Space) → ℝ) : Prop :=
  ∀ j : Fin N, up ≤ j.val → ∀ x, ψ x = ∑ i : Fin N with i.val < up, ψ (x ∘ Equiv.swap i j)

noncomputable def rotateAboutZ (θ : ℝ) (r : Space) : Space :=
  !₂[Real.cos θ * r 0 - Real.sin θ * r 1, Real.sin θ * r 0 + Real.cos θ * r 1, r 2]

/-- `ψ` combines only the total orbital angular momenta `m` and `-m` about the z axis. -/
def HasAxialMomentum {N : ℕ} (m : ℕ) (ψ : (Fin N → Space) → ℝ) : Prop :=
  ∀ θ x, ψ (rotateAboutZ θ ∘ x) + ψ (rotateAboutZ (-θ) ∘ x) = 2 * Real.cos (m * θ) * ψ x

noncomputable def nuclei : List (ℝ × Space) :=
  [(4, !₂[0, 0, -1.976]), (3, !₂[0, 0, 3.916]), (1, !₂[0, 0, -4.449]),
   (1, !₂[0, 0, 0.604])]

noncomputable def states : Particles 8 :=
  (molecule 8 5 nuclei).restrict fun ψ =>
    PureSpin 5 ψ ∧
    HasAxialMomentum 2 ψ

noncomputable def quantity : ℝ :=
  states.groundEnergy

def Claim (bound : ℝ) : Prop :=
  bound ≤ quantity
```

## Numerical facts

These assertions were checked in ball arithmetic. The proof assumes them, as the proposition `Facts` about exact real numbers, with their definitions in the namespace `Numerics`. A body of `...` stands for an array in the certificate.

```python
def FF(k:Nat,i:Nat)->Real: ...
def UU(k:Nat,i:Nat)->Real: ...
def pp(k:Nat,i:Nat)->Real: ...
def tt()->Real: ...
def Z(k:Nat)->Real:
    return 4 if k==0 else (3 if k==1 else 1)
def q(k:Nat,r:Real)->Real:
    return abs(pp(k,0))+abs(pp(k,1))*r+abs(pp(k,2))*r**5
def dp(k:Nat,r:Real)->Real:
    return abs(pp(k,0))+2*abs(pp(k,1))*r+6*abs(pp(k,2))*r**5
def p(k:Nat,r:Real)->Real:
    return 1+r*q(k,r)
@table(3,20001)
def fc(k:Nat,i:Nat)->Real:
    return Z(k)/p(k,i/500)
@table(3,20001)
def uc(k:Nat,i:Nat)->Real:
    return Z(k)*(1/10 if i==20000 else q(k,(real(i)+1)/500)/p(k,i/500)+dp(k,(real(i)+1)/500)/(2*p(k,i/500)**2))
def wc(i:Nat)->Real:
    return -tt() if i==20000 else max(tt()-tt()**2*((real(i)+1)/500),-tt())
assert all((i+j+3<2946 or j+2946+3<i) or (fc(1,j)<=FF(0,i) and uc(1,j)<=UU(0,i)) for i in range(20001) for j in range(20001))
assert all((i+j+3<1237 or j+1237+3<i) or (fc(2,j)<=FF(1,i) and uc(2,j)<=UU(1,i)) for i in range(20001) for j in range(20001))
assert all((i+j+3<1290 or j+1290+3<i) or (fc(2,j)<=FF(2,i) and uc(2,j)<=UU(2,i)) for i in range(20001) for j in range(20001))
assert all(j<1260 or (fc(2,j)<=FF(3,i) and uc(2,j)<=UU(3,i)) for i in range(20001) for j in range(20001))
assert all(uc(0,i)+UU(0,i)+UU(1,i)+UU(3,i)+(fc(0,i)+FF(0,i)+FF(1,i)+FF(3,i))**2/2-7*wc(i)<=7.9809 for i in range(20001))
assert all(uc(0,i)+UU(0,i)+UU(3,i)+UU(2,i)+(fc(0,i)+FF(0,i)+FF(3,i)+FF(2,i))**2/2-7*wc(i)<=7.9809 for i in range(20001))
assert 0<=tt()
```

The certificate's arrays, by value or by size: FF: 4 × 20001; UU: 4 × 20001; pp = [[0.050788, 0.0248815, 0.0231549], [0.2919612, 0.0909508, 0.0046947], [2.050748, 5.0304647, 256.0]]; tt = 0.24543.

## Proof

Comments that start with `-->` or `/->` are Lean's own output: what is new in the first goal and its hypotheses before the next tactic, apart from very long entries. In them, … is a subterm that hasn't changed since that goal or hypothesis was last shown.

```lean
noncomputable section
open Numerics Filter Topology
abbrev X := Fin 8 → Space
lemma Zp (k) : 0<Z k := by unfold Z; /-> ⊢ 0 < ↑(if k = 0 then 4 else if k = 1 then 3 else 1) -/ split_ifs <;> norm_num
lemma ppos (k) {r:ℝ} (h:0≤r) : 0<p k r := by unfold p q; /-> ⊢ 0 < 1 + r * (|pp k 0| + |pp k 1| * r + |pp k 2| * r ^ 5) -/ positivity
def f (k r) := Z k/p k r
def u (k r) := Z k*(q k r/p k r+dp k r/(2*p k r^2))
def w (r:ℝ) := max (tt-tt^2*r) (-tt)
def Cell (r:ℝ) (i:ℕ) := i<20001 ∧ (i:ℝ)/500≤r ∧ (i≠20000 → r≤(i+1)/500)
lemma cell {r:ℝ} (h:0<r) : ∃i,Cell r i := by
  by_cases g:40≤r
  --> g : 40 ≤ r
  · exact ⟨20000,by norm_num,by norm_num [g],by simp⟩
  --> g : ¬40 ≤ r
  have a := Nat.floor_le (show 0≤r*500 by positivity)
  --> a : ↑⌊r * 500⌋₊ ≤ r * 500
  have b := Nat.lt_floor_add_one (r*500)
  --> b : r * 500 < ↑⌊r * 500⌋₊ + 1
  exact ⟨⌊r*500⌋₊,by rify; linarith,by linarith,fun _=>by linarith⟩
lemma cb {r i} (h:Cell r i) (k) : f k r≤fc k i ∧ u k r≤uc k i := by
  obtain ⟨-,a,b⟩ := h
  --> a : ↑i / 500 ≤ r;  b : i ≠ 20000 → r ≤ (↑i + 1) / 500
  have r0 : 0≤r := le_trans (by positivity) a
  have z := Zp k
  --> z : 0 < Z k
  constructor
  --> ⊢ f k r ≤ fc k i
  · unfold f fc p q; /-> ⊢ Z k / (1 + r * (|pp k 0| + |pp k 1| * r + |pp k 2| * r ^ 5)) ≤ Z k / (1 + ↑i / 500 * (|pp k 0| + |pp k 1| * (↑i / 500) + |pp k 2| * (↑i / 500) ^ 5)) -/ gcongr
  --> ⊢ u k r ≤ uc k i
  unfold u uc
  --> ⊢ Z k * (q k r / p k r + dp k r / (2 * p k r ^ 2)) ≤ Z k * if i = 20000 then 1 / 10 else q k ((↑i + 1) / 500) / p k (↑i / 500) + dp k ((↑i + 1) / 500) / (2 * p k (↑i / 500) ^ 2)
  apply mul_le_mul_of_nonneg_left _ z.le
  --> ⊢ q k r / p k r + dp k r / (2 * p k r ^ 2) ≤ …
  split_ifs with e
  --> e : i = 20000  ⊢ q k r / p k r + dp k r / (2 * p k r ^ 2) ≤ 1 / 10
  · norm_num [e] at a
    --> a : 40 ≤ r
    have P := ppos k r0
    --> P : 0 < p k r
    have Q : 0≤q k r := by unfold q; /-> ⊢ 0 ≤ |pp k 0| + |pp k 1| * r + |pp k 2| * r ^ 5 -/ positivity
    have A : 1+40*q k r≤p k r := by unfold p; /-> ⊢ 1 + 40 * q k r ≤ 1 + r * q k r -/ nlinarith
    have B : dp k r≤6*q k r := by unfold dp q; /-> ⊢ |pp k 0| + 2 * |pp k 1| * r + 6 * |pp k 2| * r ^ 5 ≤ 6 * (|pp k 0| + |pp k 1| * r + |pp k 2| * r ^ 5) -/ nlinarith [abs_nonneg (pp k 0),abs_nonneg (pp k 1)]
    have : q k r/p k r≤1/40 := by rw [div_le_iff₀ P]; /-> ⊢ q k r ≤ 1 / 40 * p k r -/ linarith
    have : dp k r/(2*p k r^2)≤3/40 := by rw [div_le_iff₀ (by positivity)]; /-> ⊢ dp k r ≤ 3 / 40 * (2 * p k r ^ 2) -/ nlinarith
    linarith
  --> e : ¬i = 20000
  --> ⊢ q k r / p k r + dp k r / (2 * p k r ^ 2) ≤ q k ((↑i + 1) / 500) / p k (↑i / 500) + dp k ((↑i + 1) / 500) / (2 * p k (↑i / 500) ^ 2)
  · have := b e
    --> this : r ≤ (↑i + 1) / 500
    unfold p q dp; gcongr
lemma cw {r i} (h:Cell r i) : wc i≤w r := by
  unfold wc w; split_ifs with e
  --> e : i = 20000  ⊢ -tt ≤ max (tt - tt ^ 2 * r) (-tt)
  · simp
  --> e : ¬i = 20000  ⊢ max (tt - tt ^ 2 * ((↑i + 1) / 500)) (-tt) ≤ max (tt - tt ^ 2 * r) (-tt)
  · have := h.2.2 e; /-> this : r ≤ (↑i + 1) / 500 -/ gcongr
lemma cc {r s i j} (h:Cell r i) (g:Cell s j) (d:ℕ) (hd:d<9999) (a:(d-1)/500≤r+s) (b:r≤ s+d/500) : ¬(i+j+3<d ∨ j+d+3 < i) := by
  have := h.1
  --> this : i < 20001
  have := h.2.1
  --> this : ↑i / 500 ≤ r
  rintro (e|e)
  --> e : i + j + 3 < d  ⊢ False
  · have := h.2.2 (by omega); have := g.2.2 (by omega); rify at e; /-> this✝ : r ≤ (↑i + 1) / 500;  this : s ≤ (↑j + 1) / 500;  e : ↑i + ↑j + 3 < ↑d -/ linarith
  --> e : j + d + 3 < i  ⊢ False
  · have := g.2.2 (by omega); rify at e; /-> this : s ≤ (↑j + 1) / 500;  e : ↑j + ↑d + 3 < ↑i -/ linarith
lemma scal (H:Facts) {a b c d:ℝ} (ha:0<a) (hb:0<b) (hc:0<c) (hd:0<d)
 (B:5.892≤a+b ∧ a≤b+5.892) (C:2.473≤a+c ∧ a≤c+2.473) (D:2.58≤a+d ∧ a≤d+2.58) (E:5.053≤c+d) :
 u 0 a+u 1 b+u 2 c+u 2 d+(f 0 a+f 1 b+f 2 c+f 2 d)^2/2-7*w a≤7.9809 := by
  obtain ⟨i,I⟩ := cell ha
  --> i : ℕ;  I : Cell a i
  obtain ⟨j,J⟩ := cell hb
  --> j : ℕ;  J : Cell b j
  obtain ⟨k,K⟩ := cell hc
  --> k : ℕ;  K : Cell c k
  obtain ⟨l,L⟩ := cell hd
  --> l : ℕ;  L : Cell d l
  obtain ⟨h0,h1,h2,h3,h4,h5,-⟩ := H
  --> h0 : ∀ i < 20001, ∀ j < 20001, (i + j + 3 < 2946 ∨ j + 2946 + 3 < i) ∨ fc 1 j ≤ FF 0 i ∧ uc 1 j ≤ UU 0 i
  --> h1 : ∀ i < 20001, ∀ j < 20001, (i + j + 3 < 1237 ∨ j + 1237 + 3 < i) ∨ fc 2 j ≤ FF 1 i ∧ uc 2 j ≤ UU 1 i
  --> h2 : ∀ i < 20001, ∀ j < 20001, (i + j + 3 < 1290 ∨ j + 1290 + 3 < i) ∨ fc 2 j ≤ FF 2 i ∧ uc 2 j ≤ UU 2 i
  --> h3 : ∀ i < 20001, ∀ j < 20001, j < 1260 ∨ fc 2 j ≤ FF 3 i ∧ uc 2 j ≤ UU 3 i
  --> h4 : ∀ i < 20001, uc 0 i + UU 0 i + UU 1 i + UU 3 i + (fc 0 i + FF 0 i + FF 1 i + FF 3 i) ^ 2 / 2 - 7 * wc i ≤ 7.9809
  --> h5 : ∀ i < 20001, uc 0 i + UU 0 i + UU 3 i + UU 2 i + (fc 0 i + FF 0 i + FF 3 i + FF 2 i) ^ 2 / 2 - 7 * wc i ≤ 7.9809
  have n (k) {r} (h:0<r) : 0<f k r := div_pos (Zp k) (ppos k h.le)
  have : 0≤f 0 a+f 1 b+f 2 c+f 2 d := by linarith [n 0 ha,n 1 hb,n 2 hc,n 2 hd]
  have T {r j k A B} (h:Cell r j) (g:fc k j≤A ∧ uc k j≤B) : f k r≤A ∧ u k r≤B := ⟨(cb h k).1.trans g.1,(cb h k).2.trans g.2⟩
  obtain ⟨_,_⟩ := cb I 0
  --> left✝ : f 0 a ≤ fc 0 i;  right✝ : u 0 a ≤ uc 0 i
  have := cw I
  --> this : wc i ≤ w a
  obtain ⟨_,_⟩ := T J ((h0 i I.1 j J.1).resolve_left (cc I J _ (by omega) (by push_cast; linarith) (by push_cast; /-> ⊢ a ≤ b + 2946 / 500 -/ linarith)))
  --> left✝ : f 1 b ≤ FF 0 i;  right✝ : u 1 b ≤ UU 0 i
  by_cases e:l<1260
  --> e : l < 1260
  · have e' : ¬k<1260 := by
      intro g; have := K.2.2 (by omega); have := L.2.2 (by omega); rify at e g; /-> this✝ : c ≤ (↑k + 1) / 500;  this : d ≤ (↑l + 1) / 500;  e : ↑l < 1260;  g : ↑k < 1260  ⊢ False -/ linarith
    obtain ⟨_,_⟩ := T K ((h3 i I.1 k K.1).resolve_left e')
    --> left✝ : f 2 c ≤ FF 3 i;  right✝ : u 2 c ≤ UU 3 i
    obtain ⟨_,_⟩ := T L ((h2 i I.1 l L.1).resolve_left (cc I L _ (by omega) (by push_cast; linarith) (by push_cast; /-> ⊢ a ≤ d + 1290 / 500 -/ linarith)))
    --> left✝ : f 2 d ≤ FF 2 i;  right✝ : u 2 d ≤ UU 2 i
    refine le_trans ?_ (h5 i I.1); /-> ⊢ … ≤ uc 0 i + UU 0 i + UU 3 i + UU 2 i + (fc 0 i + FF 0 i + FF 3 i + FF 2 i) ^ 2 / 2 - 7 * wc i -/ gcongr
  --> e : ¬l < 1260
  · obtain ⟨_,_⟩ := T L ((h3 i I.1 l L.1).resolve_left e)
    --> left✝ : f 2 d ≤ FF 3 i;  right✝ : u 2 d ≤ UU 3 i
    obtain ⟨_,_⟩ := T K ((h1 i I.1 k K.1).resolve_left (cc I K _ (by omega) (by push_cast; linarith) (by push_cast; /-> ⊢ a ≤ c + 1237 / 500 -/ linarith)))
    --> left✝ : f 2 c ≤ FF 1 i;  right✝ : u 2 c ≤ UU 1 i
    refine le_trans ?_ (h4 i I.1); /-> ⊢ … ≤ uc 0 i + UU 0 i + UU 1 i + UU 3 i + (fc 0 i + FF 0 i + FF 1 i + FF 3 i) ^ 2 / 2 - 7 * wc i -/ gcongr
def s (e:ℝ) (y:Space) := √(∑k,y k^2+e^2)
lemma sp {e} (h:0<e) (y) : 0<s e y := by unfold s; /-> ⊢ 0 < √(∑ k, y.ofLp k ^ 2 + e ^ 2) -/ positivity
lemma ss (e y) : s e y^2=‖y‖^2+e^2 := by
  rw [s,Real.sq_sqrt (by positivity),EuclideanSpace.real_norm_sq_eq]
lemma sn (e y) : ‖y‖≤ s e y := by
  apply Real.le_sqrt_of_sq_le; rw [EuclideanSpace.real_norm_sq_eq]; /-> ⊢ ∑ i, y.ofLp i ^ 2 ≤ ∑ k, y.ofLp k ^ 2 + e ^ 2 -/ nlinarith
lemma tri {e} (h:0<e) (y a b:Space) {d} (g:‖a-b‖=d) : d≤ s e (y-a)+s e (y-b) ∧ s e (y-a)≤ s e (y-b)+d := by
  have A := dist_triangle_left a b y
  --> A : dist a b ≤ dist y a + dist y b
  have B := dist_triangle_right y a b
  --> B : dist y a ≤ dist y b + dist a b
  simp only [dist_eq_norm,g] at A B
  --> A : d ≤ ‖y - a‖ + ‖y - b‖;  B : ‖y - a‖ ≤ ‖y - b‖ + d
  have D : 0≤d := g ▸ norm_nonneg _
  have := sn e (y-a); have := sn e (y-b); have := sp h (y-b)
  --> this✝¹ : ‖y - a‖ ≤ s e (y - a);  this✝ : ‖y - b‖ ≤ s e (y - b);  this : 0 < s e (y - b)
  refine ⟨by linarith,le_of_sq_le_sq ?_ (by positivity)⟩
  --> ⊢ s e (y - a) ^ 2 ≤ (s e (y - b) + d) ^ 2
  nlinarith [ss e (y-a),ss e (y-b),pow_le_pow_left₀ (norm_nonneg _) B 2]
def R : Fin 4 → Space := ![!₂[0,0,-1.976],!₂[0,0,3.916],!₂[0,0,-4.449],!₂[0,0,0.604]]
def K : Fin 4 → ℕ := ![0,1,2,2]
def g (e n) (y:Space) (k:Fin 3) := Z n*y k/(p n (s e y)*s e y)
def dg (e n) (y:Space) (k:Fin 3) := Z n/(p n (s e y)*s e y)-Z n*(dp n (s e y)*s e y+p n (s e y))/(p n (s e y)^2*s e y^3)*y k^2
lemma gd {e} (h:0<e) (n y k) : HasDerivAt (fun t:ℝ=>g e n (y+t • EuclideanSpace.single k 1) k) (dg e n y k) 0 := by
  have a (j) : HasDerivAt (fun t:ℝ=>(y+t • EuclideanSpace.single k 1:Space) j) (if j=k then 1 else 0) 0 := by
    simpa using ((hasDerivAt_id' (0:ℝ)).mul_const (if j=k then (1:ℝ) else 0)).const_add (y j)
  have b : HasDerivAt (fun t:ℝ=>s e (y+t • EuclideanSpace.single k 1)) (y k/s e y) 0 := by
    refine (((HasDerivAt.fun_sum (u:=Finset.univ) fun j _=>(a j).fun_pow 2).add_const (e^2)).sqrt (by positivity)).congr_deriv ?_
    --> ⊢ (∑ i, ↑2 * (y + 0 • EuclideanSpace.single k 1).ofLp i ^ (2 - 1) * if i = k then 1 else 0) / (2 * √(∑ i, (y + 0 • EuclideanSpace.single k 1).ofLp i ^ 2 + e ^ 2)) = y.ofLp k / s e y
    simp [s]; /-> ⊢ 2 * y.ofLp k / (2 * √(∑ x, y.ofLp x ^ 2 + e ^ 2)) = y.ofLp k / √(∑ x, y.ofLp x ^ 2 + e ^ 2) -/ ring
  have S := sp h y
  --> S : 0 < s e y
  have P := ppos n S.le
  --> P : 0 < p n (s e y)
  have c : HasDerivAt (fun t:ℝ=>p n (s e (y+t • EuclideanSpace.single k 1))) (dp n (s e y)*(y k/s e y)) 0 := by
    refine ((b.mul (((b.const_mul |pp n 1|).const_add |pp n 0|).add ((b.pow 5).const_mul |pp n 2|))).const_add 1).congr_deriv ?_
    --> ⊢ y.ofLp k / s e y * ((fun x => |pp n 0| + |pp n 1| * s e (y + x • EuclideanSpace.single k 1)) + fun y_1 => |pp n 2| * ((fun t => s e (y + t • EuclideanSpace.single k 1)) ^ 5) y_1) 0 + s e (y + 0 • EuclideanSpace.single k 1) * (|pp n 1| * (y.ofLp k / s e y) + |pp n 2| * (↑5 * s e (y + 0 • EuclideanSpace.single k 1) ^ (5 - 1) * (y.ofLp k / s e y))) = dp n (s e y) * (y.ofLp k / s e y)
    simp [dp]; /-> ⊢ y.ofLp k / s e y * (|pp n 0| + |pp n 1| * s e y + |pp n 2| * s e y ^ 5) + s e y * (|pp n 1| * (y.ofLp k / s e y) + |pp n 2| * (5 * s e y ^ 4 * (y.ofLp k / s e y))) = (|pp n 0| + 2 * |pp n 1| * s e y + 6 * |pp n 2| * s e y ^ 5) * (y.ofLp k / s e y) -/ ring
  refine (((a k).const_mul (Z n)).div (c.mul b) (by simp [S.ne',P.ne'])).congr_deriv ?_
  simp [dg]; /-> ⊢ (Z n * (p n (s e y) * s e y) - Z n * y.ofLp k * (dp n (s e y) * (y.ofLp k / s e y) * s e y + p n (s e y) * (y.ofLp k / s e y))) / (p n (s e y) * s e y) ^ 2 = Z n / (p n (s e y) * s e y) - Z n * (dp n (s e y) * s e y + p n (s e y)) / (p n (s e y) ^ 2 * s e y ^ 3) * y.ofLp k ^ 2 -/ field_simp
lemma gl {e} (h:0<e) (n y) : 2*(Z n/s e y-u n (s e y))≤∑k,dg e n y k := by
  simp only [dg,Finset.sum_sub_distrib,←Finset.mul_sum,←EuclideanSpace.real_norm_sq_eq]
  --> ⊢ 2 * (Z n / s e y - u n (s e y)) ≤ ∑ x, Z n / (p n (s e y) * s e y) - Z n * (dp n (s e y) * s e y + p n (s e y)) / (p n (s e y) ^ 2 * s e y ^ 3) * ‖y‖ ^ 2
  have S := sp h y
  --> S : 0 < s e y
  have N := sn e y
  --> N : ‖y‖ ≤ s e y
  generalize s e y=r at *
  --> r : ℝ;  S : 0 < r;  N : ‖y‖ ≤ r
  --> ⊢ 2 * (Z n / r - u n r) ≤ ∑ x, Z n / (p n r * r) - Z n * (dp n r * r + p n r) / (p n r ^ 2 * r ^ 3) * ‖y‖ ^ 2
  have P := ppos n S.le
  --> P : 0 < p n r
  have := Zp n
  --> this : 0 < Z n
  have : 0≤dp n r := by unfold dp; /-> ⊢ 0 ≤ |pp n 0| + 2 * |pp n 1| * r + 6 * |pp n 2| * r ^ 5 -/ positivity
  grw [N]
  --> ⊢ 2 * (Z n / r - u n r) ≤ ∑ x, Z n / (p n r * r) - Z n * (dp n r * r + p n r) / (p n r ^ 2 * r ^ 3) * r ^ 2
  apply le_of_eq; simp [u]; field_simp; unfold p; /-> ⊢ 2 * (1 + r * q n r) ^ 2 - r * (2 * q n r * (1 + r * q n r) + dp n r) = (1 + r * q n r) * 3 - (r * dp n r + (1 + r * q n r)) -/ ring
def G (e y k) := ∑a,g e (K a) (y-R a) k
def A (e:ℝ) (y:Space) := ∑a,Z (K a)/s e (y-R a)
lemma one (H:Facts) {e} (h:0<e) (y) : 2*(A e y-7*w (s e (y-R 0))-7.9809)≤∑k,((∑a,dg e (K a) (y-R a) k)-G e y k^2) := by
  have a := scal H (sp h _) (sp h _) (sp h _) (sp h _) (tri h y (R 0) (R 1) ?_) (tri h y (R 0) (R 2) ?_) (tri h y (R 0) (R 3) ?_) (tri h y (R 2) (R 3) ?_).1
  --> a : u 0 (s e (y - R 0)) + u 1 (s e (y - R 1)) + u 2 (s e (y - R 2)) + u 2 (s e (y - R 3)) + (f 0 (s e (y - R 0)) + f 1 (s e (y - R 1)) + f 2 (s e (y - R 2)) + f 2 (s e (y - R 3))) ^ 2 / 2 - 7 * w (s e (y - R 0)) ≤ 7.9809
  · have b : ∑k,G e y k^2≤(∑a,f (K a) (s e (y-R a)))^2 := by
      trans ‖∑a,(f (K a) (s e (y-R a))/s e (y-R a)) • (y-R a)‖^2
      --> ⊢ ∑ k, G e y k ^ 2 ≤ ‖∑ a, (f (K a) (s e (y - R a)) / s e (y - R a)) • (y - R a)‖ ^ 2
      · rw [EuclideanSpace.real_norm_sq_eq]; refine Finset.sum_le_sum fun k _=>le_of_eq ?_
        --> k : Fin 3;  x✝ : k ∈ Finset.univ
        --> ⊢ G e y k ^ 2 = (∑ a, (f (K a) (s e (y - R a)) / s e (y - R a)) • (y - R a)).ofLp k ^ 2
        congr 1; simp [G,g,f,Fin.sum_univ_four]; ring
      --> ⊢ ‖∑ a, (f (K a) (s e (y - R a)) / s e (y - R a)) • (y - R a)‖ ^ 2 ≤ (∑ a, f (K a) (s e (y - R a))) ^ 2
      gcongr
      --> ⊢ ‖∑ a, (f (K a) (s e (y - R a)) / s e (y - R a)) • (y - R a)‖ ≤ ∑ a, f (K a) (s e (y - R a))
      refine norm_sum_le_of_le _ fun a _=>?_
      --> a : Fin 4;  x✝ : a ∈ Finset.univ
      --> ⊢ ‖(f (K a) (s e (y - R a)) / s e (y - R a)) • (y - R a)‖ ≤ f (K a) (s e (y - R a))
      have S := sp h (y-R a)
      --> S : 0 < s e (y - R a)
      have : 0<f (K a) (s e (y-R a)) := div_pos (Zp _) (ppos _ S.le)
      rw [norm_smul,Real.norm_of_nonneg (by positivity)]
      --> ⊢ f (K a) (s e (y - R a)) / s e (y - R a) * ‖y - R a‖ ≤ f (K a) (s e (y - R a))
      grw [sn e (y-R a)]; /-> ⊢ f (K a) (s e (y - R a)) / s e (y - R a) * s e (y - R a) ≤ f (K a) (s e (y - R a)) -/ simp [S.ne']
    have c := Finset.sum_le_sum (s:=.univ) fun a _=>gl h (K a) (y-R a)
    --> c : ∑ i, 2 * (Z (K i) / s e (y - R i) - u (K i) (s e (y - R i))) ≤ ∑ i, ∑ k, dg e (K i) (y - R i) k
    rw [Finset.sum_sub_distrib,Finset.sum_comm]
    --> ⊢ 2 * (A e y - 7 * w (s e (y - R 0)) - 7.9809) ≤ ∑ y_1, ∑ x, dg e (K y_1) (y - R y_1) x - ∑ x, G e y x ^ 2
    simp only [A,Fin.sum_univ_four,K,Matrix.cons_val] at b c ⊢
    --> b : ∑ k, G e y k ^ 2 ≤ (f 0 (s e (y - R 0)) + f 1 (s e (y - R 1)) + f 2 (s e (y - R 2)) + f 2 (s e (y - R 3))) ^ 2
    --> c : 2 * (Z 0 / s e (y - R 0) - u 0 (s e (y - R 0))) + 2 * (Z 1 / s e (y - R 1) - u 1 (s e (y - R 1))) + 2 * (Z 2 / s e (y - R 2) - u 2 (s e (y - R 2))) + 2 * (Z 2 / s e (y - R 3) - u 2 (s e (y - R 3))) ≤ ∑ k, dg e 0 (y - R 0) k + ∑ k, dg e 1 (y - R 1) k + ∑ k, dg e 2 (y - R 2) k + ∑ k, dg e 2 (y - R 3) k
    --> ⊢ 2 * (Z 0 / s e (y - R 0) + Z 1 / s e (y - R 1) + Z 2 / s e (y - R 2) + Z 2 / s e (y - R 3) - 7 * w (s e (y - R 0)) - 7.9809) ≤ ∑ x, dg e 0 (y - R 0) x + ∑ x, dg e 1 (y - R 1) x + ∑ x, dg e 2 (y - R 2) x + ∑ x, dg e 2 (y - R 3) x - ∑ x, G e y x ^ 2
    linarith
  --> ⊢ ‖R 0 - R 1‖ = 5.892
  all_goals
    rw [←sq_eq_sq₀ (norm_nonneg _) (by norm_num),EuclideanSpace.real_norm_sq_eq]
    simp [R,Fin.sum_univ_three]; norm_num
lemma pair {a b d:ℝ} (ha:0<a) (hb:0<b) (hd:0<d) (h:d≤a+b) (t:0≤tt) : w a+w b≤1/d := by
  have : 0<1/d := by positivity
  have : 2*tt-tt^2*d≤1/d := by rw [le_div_iff₀ hd]; /-> ⊢ (2 * tt - tt ^ 2 * d) * d ≤ 1 -/ nlinarith [sq_nonneg (tt*d-1)]
  simp only [w,max_def]; /-> ⊢ ((if tt - tt ^ 2 * a ≤ -tt then -tt else tt - tt ^ 2 * a) + if tt - tt ^ 2 * b ≤ -tt then -tt else tt - tt ^ 2 * b) ≤ 1 / d -/ split_ifs <;> nlinarith [sq_nonneg tt]
lemma apart (i j:Fin 8) : ∀ᵐ x:X,i≠j → x i≠x j := …  -- left out, as it's much like another proof
abbrev V := nuclearRepulsion nuclei
lemma Vb : 6.66685≤V ∧ V<6.66686 := by
  have n (a b:ℝ) : ‖(!₂[0,0,a]-!₂[0,0,b]:Space)‖=|a-b| := by
    simp [EuclideanSpace.norm_eq,Fin.sum_univ_three,Real.sqrt_sq_eq_abs]
  simp only [V,nuclei,nuclearRepulsion,List.map,n]; /-> ⊢ 6.66685 ≤ [4 * 3 / |-1.976 - 3.916|, 4 * 1 / |-1.976 - -4.449|, 4 * 1 / |-1.976 - 0.604|].sum + ([3 * 1 / |3.916 - -4.449|, 3 * 1 / |3.916 - 0.604|].sum + ([1 * 1 / |-4.449 - 0.604|].sum + ([].sum + 0))) ∧ [4 * 3 / |-1.976 - 3.916|, 4 * 1 / |-1.976 - -4.449|, 4 * 1 / |-1.976 - 0.604|].sum + ([3 * 1 / |3.916 - -4.449|, 3 * 1 / |3.916 - 0.604|].sum + ([1 * 1 / |-4.449 - 0.604|].sum + ([].sum + 0))) < 6.66686 -/ norm_num
lemma s0 (y) : s 0 y=‖y‖ := by simp [s,EuclideanSpace.norm_eq]
def v (i:Fin 8) (k:Fin 3) : X := Pi.single i (EuclideanSpace.single k 1)
section
variable {ψ:X→ℝ} (S:states.IsState ψ)
include S
lemma ic {F:X→ℝ} (c:Continuous F) (h:∀x,ψ x=0 → F x=0) : Integrable F :=
  c.integrable_of_hasCompactSupport (S.2.1.mono fun x a b=>a (h x b))
lemma ik : Integrable (kinetic states.mass ψ) := by
  have := S.1.continuous_fderiv (by simp)
  --> this : Continuous (fderiv ℝ ψ)
  apply Continuous.integrable_of_hasCompactSupport (by unfold kinetic; /-> ⊢ Continuous fun x => ∑ i, ∑ k, (fderiv ℝ ψ x) (Pi.single i (EuclideanSpace.single k 1)) ^ 2 / (2 * states.mass i) -/ fun_prop)
  --> ⊢ HasCompactSupport (kinetic states.mass ψ)
  exact (S.2.1.fderiv ℝ).mono fun x a b=>a (by simp [kinetic,b])
lemma ibp {e} (h:0<e) (i k) : ∃D:X→ℝ,Integrable D ∧ ∫x,D x=0 ∧ ∀x,((∑a,dg e (K a) (x i-R a) k)-G e (x i) k^2)*(ψ x^2/2)≤fderiv ℝ ψ x (v i k)^2/(2*1)+D x := by
  have c : ContDiff ℝ 1 ψ := S.1.of_le (by simp)
  have d : ContDiff ℝ 1 fun x:X=>G e (x i) k := by
    refine ContDiff.sum fun a _=>?_
    --> a : Fin 4;  x✝ : a ∈ Finset.univ  ⊢ ContDiff ℝ 1 fun x => g e (K a) (x i - R a) k
    have : ContDiff ℝ 1 fun x:X=>s e (x i-R a) := ContDiff.sqrt (by fun_prop) fun x=>by positivity
    exact ContDiff.div (by fun_prop) (by unfold p q; fun_prop) fun x=>(mul_pos (ppos _ (sp h _).le) (sp h _)).ne'
  let F := fun x:X=>G e (x i) k*(ψ x^2/2)
  have C : ContDiff ℝ 1 F := d.mul ((c.pow 2).div_const 2)
  have Cd := C.differentiable (by simp)
  --> Cd : Differentiable ℝ F
  have U : HasCompactSupport F := S.2.1.mono fun x a b=>a (by simp [F,b])
  have I : Integrable fun x=>fderiv ℝ F x (v i k) := ((C.continuous_fderiv (by simp)).clm_apply continuous_const).integrable_of_hasCompactSupport (U.fderiv_apply ℝ _)
  refine ⟨_,I,?_,fun x=>?_⟩
  --> ⊢ ∫ (x : X), (fderiv ℝ F x) (v i k) = 0
  · simpa using integral_mul_fderiv_eq_neg_fderiv_mul_of_integrable (μ:=volume) (f:=fun _=>(1:ℝ)) (g:=F) (v:=v i k) (by simp) (by simpa using I) (by simpa using C.continuous.integrable_of_hasCompactSupport U) (by simp) (fun x _=>Cd x)
  --> x : X  ⊢ … ≤ … + (fderiv ℝ F x) (v i k)
  have a : HasDerivAt (fun t:ℝ=>G e ((x+t • v i k) i) k) (∑a,dg e (K a) (x i-R a) k) 0 := by
    simpa [G,v,add_sub_right_comm] using HasDerivAt.fun_sum (u:=.univ) fun a _=>gd h (K a) (x i-R a) k
  have b := (c.differentiable (by simp) x).hasFDerivAt.hasLineDerivAt (v i k)
  --> b : HasLineDerivAt ℝ ψ ((fderiv ℝ ψ x) (v i k)) x (v i k)
  have E := HasDerivAt.unique ((Cd x).hasFDerivAt.hasLineDerivAt (v i k)) (a.mul ((HasDerivAt.fun_pow b 2).div_const 2))
  --> E : (fderiv ℝ F x) (v i k) = (∑ a, dg e (K a) (x i - R a) k) * (ψ (x + 0 • v i k) ^ 2 / 2) + G e ((x + 0 • v i k) i) k * (↑2 * ψ (x + 0 • v i k) ^ (2 - 1) * (fderiv ℝ ψ x) (v i k) / 2)
  rw [E]; norm_num
  --> ⊢ … ≤ (fderiv ℝ ψ x) (v i k) ^ 2 / 2 + ((∑ a, dg e (K a) (x i - R a) k) * (ψ x ^ 2 / 2) + G e (x i) k * (2 * ψ x * (fderiv ℝ ψ x) (v i k) / 2))
  nlinarith [sq_nonneg (fderiv ℝ ψ x (v i k)+G e (x i) k*ψ x)]
lemma ia (i) (a:Space) (z:ℝ) : Integrable fun x:X=>z/‖x i-a‖*ψ x^2 := by
  have L : LocallyIntegrable fun y:Space=>‖y‖⁻¹ := locallyIntegrable_of_norm_le_rpow (C:=1) (α:=1) (by simp) (by simp) (by simp [Real.rpow_neg_one]) (Measurable.aestronglyMeasurable (by fun_prop))
  let T (j) := (fun x:X=>x j-a) '' tsupport ψ
  have C (j) : IsCompact (T j) := IsCompact.image S.2.1 (by fun_prop)
  have I (j) : Integrable ((T j).indicator fun y=>if j=i then ‖y‖⁻¹ else 1) := by
    rw [integrable_indicator_iff (C j).measurableSet]
    --> ⊢ IntegrableOn (fun y => if j = i then ‖y‖⁻¹ else 1) (T j) volume
    split_ifs
    --> h✝ : j = i  ⊢ IntegrableOn (fun y => ‖y‖⁻¹) (T j) volume
    exacts [L.integrableOn_isCompact (C j),(locallyIntegrable_const _).integrableOn_isCompact (C j)]
  have J : IntegrableOn (fun x:X=>‖x i-a‖⁻¹) (tsupport ψ) := by
    refine (Integrable.fintype_prod fun j=>(I j).comp_sub_right a).integrableOn.congr_fun (fun x h=>?_) (isClosed_tsupport _).measurableSet
    --> x : Fin 8 → Space;  h : x ∈ tsupport ψ
    --> ⊢ (fun x => ∏ i_1, (T i_1).indicator (fun y => if i_1 = i then ‖y‖⁻¹ else 1) (x i_1 - a)) x = ‖x i - a‖⁻¹
    have this (j) : x j-a∈T j := ⟨x,h,rfl⟩
    simp [this]
  have c := S.1.continuous
  --> c : Continuous ψ
  have := (J.mul_continuousOn (g':=fun x=>z*ψ x^2) (by fun_prop) S.2.1).integrable_of_forall_notMem_eq_zero (fun x h=>by simp [image_eq_zero_of_notMem_tsupport h])
  --> this : Integrable (fun x => ‖x i - a‖⁻¹ * (z * ψ x ^ 2)) volume
  exact this.congr (.of_forall fun x=>by ring)
lemma er (i) (a:Space) (n) : let E := fun e (x:X)=>(Z n/s 0 (x i-a)-Z n/s e (x i-a))*ψ x^2
    (∀e,Integrable (E e)) ∧ Continuous fun e=>∫x,E e x := by
  intro E
  --> E : ℝ → X → ℝ  ⊢ (∀ (e : ℝ), Integrable (E e) volume) ∧ Continuous fun e => ∫ (x : X), E e x
  have c := S.1.continuous
  --> c : Continuous ψ
  have m (e) : AEStronglyMeasurable (E e) volume := Measurable.aestronglyMeasurable (by unfold E s; /-> e : ℝ  ⊢ Measurable fun x => (Z n / √(∑ k, (x i - a).ofLp k ^ 2 + 0 ^ 2) - Z n / √(∑ k, (x i - a).ofLp k ^ 2 + e ^ 2)) * ψ x ^ 2 -/ fun_prop)
  have N : ∀ᵐ x:X,0<‖x i-a‖ := by
    filter_upwards [Measure.ae_eval_ne (fun _:Fin 8=>(volume:Measure Space)) i a] with x h
    --> x : X;  h : x i ≠ a
    simpa [sub_eq_zero] using h
  have z := Zp n
  --> z : 0 < Z n
  have b (e) : ∀ᵐ x:X,‖E e x‖≤Z n/‖x i-a‖*ψ x^2 := by
    filter_upwards [N] with x h
    --> x : X;  h : 0 < ‖x i - a‖
    have l := sn e (x i-a)
    --> l : ‖x i - a‖ ≤ s e (x i - a)
    have := div_pos z (h.trans_le l)
    --> this : 0 < Z n / s e (x i - a)
    simp only [E,s0]
    --> ⊢ ‖(Z n / ‖x i - a‖ - Z n / s e (x i - a)) * ψ x ^ 2‖ ≤ Z n / ‖x i - a‖ * ψ x ^ 2
    rw [Real.norm_of_nonneg (mul_nonneg (sub_nonneg.2 (by gcongr)) (sq_nonneg _))]
    --> ⊢ (Z n / ‖x i - a‖ - Z n / s e (x i - a)) * ψ x ^ 2 ≤ Z n / ‖x i - a‖ * ψ x ^ 2
    nlinarith [sq_nonneg (ψ x)]
  refine ⟨fun e=>(ia S i a _).mono' (m e) (b e),continuous_of_dominated m b (ia S i a _) ?_⟩
  --> ⊢ ∀ᵐ (a : X), Continuous fun x => E x a
  filter_upwards [N] with x h
  --> x : X;  h : 0 < ‖x i - a‖  ⊢ Continuous fun x_1 => E x_1 x
  exact (continuous_const.sub (continuous_const.div (by unfold s; fun_prop) fun e=>(h.trans_le (sn e _)).ne')).mul continuous_const
lemma low (H:Facts) : -57.18035≤ states.energy ψ := by
  by_cases I:Integrable fun x=>kinetic states.mass ψ x+states.potential x*ψ x^2
  swap
  --> I : ¬Integrable (fun x => kinetic states.mass ψ x + states.potential x * ψ x ^ 2) volume
  · rw [Particles.energy,integral_undef I]; /-> ⊢ -57.18035 ≤ 0 -/ norm_num
  --> I : Integrable (fun x => kinetic states.mass ψ x + states.potential x * ψ x ^ 2) volume
  let E (j:Fin 8×Fin 4) (e) (x:X) := (Z (K j.2)/s 0 (x j.1-R j.2)-Z (K j.2)/s e (x j.1-R j.2))*ψ x^2
  have C : Continuous fun e=>states.energy ψ+∑j,∫x,E j e x := continuous_const.add (continuous_finset_sum _ fun j _=>(er S _ _ _).2)
  suffices h:∀e>0,-57.18035≤ states.energy ψ+∑j,∫x,E j e x by
    --> h : ∀ e > 0, -57.18035 ≤ states.energy ψ + ∑ j, ∫ (x : X), E j e x
    have := ge_of_tendsto (C.continuousWithinAt (s:=Set.Ioi 0) (x:=0)) (eventually_nhdsWithin_of_forall h)
    --> this : -57.18035 ≤ (fun e => states.energy ψ + ∑ j, ∫ (x : X), E j e x) 0
    simpa [E] using this
  intro e h
  --> e : ℝ;  h : e > 0
  choose D a b c using ibp S h
  --> D : Fin 8 → Fin 3 → X → ℝ;  a : ∀ (i : Fin 8) (k : Fin 3), Integrable (D i k) volume
  --> b : ∀ (i : Fin 8) (k : Fin 3), ∫ (x : X), D i k x = 0
  --> c : ∀ (i : Fin 8) (k : Fin 3) (x : X), (∑ a, dg e (K a) (x i - R a) k - G e (x i) k ^ 2) * (ψ x ^ 2 / 2) ≤ (fderiv ℝ ψ x) (v i k) ^ 2 / (2 * 1) + D i k x
  have e1 (j) : Integrable (E j e) := (er S _ _ _).1 e
  have e2 := integrable_finset_sum .univ fun j _=>e1 j
  --> e2 : Integrable (fun a => ∑ i, E i e a) volume
  have d2 := integrable_finset_sum .univ fun (j:Fin 8×Fin 3) _=>a j.1 j.2
  --> d2 : Integrable (fun a => ∑ i, D i.1 i.2 a) volume
  have M := integral_mono_ae ((ic S (F:=fun x=>ψ x^2) (S.1.continuous.pow 2) (by simp)).const_mul (-57.18035)) ((I.fun_add e2).fun_add d2) ?_
  --> M : ∫ (x : X), -57.18035 * ψ x ^ 2 ≤ ∫ (x : X), kinetic states.mass ψ x + states.potential x * ψ x ^ 2 + ∑ i, E i e x + ∑ i, D i.1 i.2 x
  · rw [integral_const_mul,S.2.2.2,integral_add (I.fun_add e2) d2,integral_add I e2,integral_finset_sum _ fun j _=>e1 j,integral_finset_sum _ fun (j:Fin 8×Fin 3) _=>a j.1 j.2] at M
    --> M : -57.18035 * 1 ≤ ((∫ (a : Fin 8 → Space), kinetic states.mass ψ a + states.potential a * ψ a ^ 2) + ∑ i, ∫ (a : X), E i e a) + ∑ i, ∫ (a : X), D i.1 i.2 a ∂volume
    simpa [b,Particles.energy] using M
  --> ⊢ (fun x => -57.18035 * ψ x ^ 2) ≤ᵐ[volume] fun i => kinetic states.mass ψ i + states.potential i * ψ i ^ 2 + ∑ i_1, E i_1 e i + ∑ i_1, D i_1.1 i_1.2 i
  filter_upwards [ae_all_iff.2 fun i=>ae_all_iff.2 (apart i)] with x hx
  --> x : X;  hx : ∀ (i i_1 : Fin 8), i ≠ i_1 → x i ≠ x i_1
  --> ⊢ -57.18035 * ψ x ^ 2 ≤ kinetic states.mass ψ x + states.potential x * ψ x ^ 2 + ∑ i, E i e x + ∑ i, D i.1 i.2 x
  have c1 := Finset.sum_le_sum (s:=.univ) fun i _=>Finset.sum_le_sum (s:=.univ) fun k _=>c i k x
  --> c1 : ∑ i, ∑ i_1, (∑ a, dg e (K a) (x i - R a) i_1 - G e (x i) i_1 ^ 2) * (ψ x ^ 2 / 2) ≤ ∑ i, ∑ i_1, ((fderiv ℝ ψ x) (v i i_1) ^ 2 / (2 * 1) + D i i_1 x)
  simp only [←Finset.sum_mul,Finset.sum_add_distrib] at c1
  --> c1 : (∑ i, ∑ i_1, …) * (ψ x ^ 2 / 2) ≤ ∑ x_1, ∑ x_2, (fderiv ℝ ψ x) (v x_1 x_2) ^ 2 / (2 * 1) + ∑ x_1, ∑ x_2, D x_1 x_2 x
  have c2 := (mul_le_mul_of_nonneg_right (Finset.sum_le_sum fun i _=>one H h (x i)) (by positivity)).trans c1
  --> c2 : (∑ i, 2 * (A e (x i) - 7 * w (s e (x i - R 0)) - 7.9809)) * (ψ x ^ 2 / 2) ≤ ∑ x_1, ∑ x_2, (fderiv ℝ ψ x) (v x_1 x_2) ^ 2 / (2 * 1) + ∑ x_1, ∑ x_2, D x_1 x_2 x
  change _≤kinetic states.mass ψ x+_ at c2
  --> c2 : … ≤ kinetic states.mass ψ x + ∑ x_1, ∑ x_2, D x_1 x_2 x
  have W (y:Fin 8→ℝ) : ∑i,∑j∈Finset.Iio i,(y i+y j)=7*∑i,y i := by
    simp only [←Finset.filter_gt_eq_Iio,Finset.sum_filter,Fin.sum_univ_eight]; simp; ring
  have r : 7*∑i,w (s e (x i-R 0))≤∑i,∑j∈Finset.Iio i,1/‖x i-x j‖ := by
    rw [←W]; gcongr with i _ j hj
    --> i : Fin 8;  a✝ : i ∈ Finset.univ;  j : Fin 8;  hj : j ∈ Finset.Iio i
    --> ⊢ w (s e (x i - R 0)) + w (s e (x j - R 0)) ≤ 1 / ‖x i - x j‖
    refine pair (sp h _) (sp h _) (norm_pos_iff.2 (sub_ne_zero.2 (hx i j (Finset.mem_Iio.1 hj).ne'))) ?_ H.2.2.2.2.2.2.1
    --> ⊢ ‖x i - x j‖ ≤ s e (x i - R 0) + s e (x j - R 0)
    have := dist_triangle_right (x i) (x j) (R 0)
    --> this : dist (x i) (x j) ≤ dist (x i) (R 0) + dist (x j) (R 0)
    simp only [dist_eq_norm] at this
    --> this : ‖x i - x j‖ ≤ ‖x i - R 0‖ + ‖x j - R 0‖
    exact this.trans (add_le_add (sn _ _) (sn _ _))
  have P : states.potential x=∑i,((∑j∈Finset.Iio i,1/‖x i-x j‖)-A 0 (x i))+V := by
    change coulomb nuclei x+V=_
    --> ⊢ coulomb nuclei x + V = ∑ i, (∑ j < i, 1 / ‖x i - x j‖ - A 0 (x i)) + V
    simp [coulomb,nuclei,A,s0,Fin.sum_univ_four,K,R,Z,add_assoc]
  have Q : ∑j,E j e x=(∑i,A 0 (x i)-∑i,A e (x i))*ψ x^2 := by
    simp only [E,A,←Finset.sum_mul,Fintype.sum_prod_type,Finset.sum_sub_distrib]
  rw [P,Q,Fintype.sum_prod_type,Finset.sum_sub_distrib]
  --> ⊢ -57.18035 * ψ x ^ 2 ≤ kinetic states.mass ψ x + (∑ x_1, ∑ j < x_1, 1 / ‖x x_1 - x j‖ - ∑ x_1, A 0 (x x_1) + V) * ψ x ^ 2 + (∑ i, A 0 (x i) - ∑ i, A e (x i)) * ψ x ^ 2 + ∑ x_1, ∑ y, D (x_1, y).1 (x_1, y).2 x
  simp only [←Finset.mul_sum,Finset.sum_sub_distrib,Finset.sum_const,Finset.card_fin,nsmul_eq_mul] at c2
  --> c2 : 2 * (∑ x_1, A e (x x_1) - 7 * ∑ i, w (s e (x i - R 0)) - ↑8 * 7.9809) * (ψ x ^ 2 / 2) ≤ …
  push_cast at c2 ⊢
  --> c2 : 2 * (… - 8 * 7.9809) * (ψ x ^ 2 / 2) ≤ …
  --> ⊢ -57.18035 * ψ x ^ 2 ≤ … + (∑ x_1, A 0 (x x_1) - ∑ i, A e (x i)) * ψ x ^ 2 + ∑ x_1, ∑ x_2, D x_1 x_2 x
  linarith [mul_le_mul_of_nonneg_right r (sq_nonneg (ψ x)),mul_le_mul_of_nonneg_right Vb.1 (sq_nonneg (ψ x))]
end
lemma al {ψ:X→ℝ} (h:states.Allowed ψ) (B:X→ℝ) (a:∀i j x,B (x∘Equiv.swap i j)=B x) (b:∀t x,B (rotateAboutZ t∘x)=B x) : states.Allowed fun x=>B x*ψ x := by
  refine ⟨fun i j c d x=>?_,fun j c x=>?_,fun t x=>?_⟩
  --> i j : Fin 8;  c : i ≠ j;  d : ↑i < 5 ↔ ↑j < 5;  x : Fin 8 → Space
  --> ⊢ (fun x => B x * ψ x) (x ∘ ⇑(Equiv.swap i j)) = -(fun x => B x * ψ x) x
  · simp [a,h.1 i j c d x]
  --> j : Fin 8;  c : 5 ≤ ↑j;  x : Fin 8 → Space
  --> ⊢ (fun x => B x * ψ x) x = ∑ i with ↑i < 5, (fun x => B x * ψ x) (x ∘ ⇑(Equiv.swap i j))
  · simp only [a,←Finset.mul_sum]; /-> ⊢ B x * ψ x = B x * ∑ i with ↑i < 5, ψ (x ∘ ⇑(Equiv.swap i j)) -/ rw [←h.2.1 j c x]
  --> t : ℝ;  x : Fin 8 → Space
  --> ⊢ (fun x => B x * ψ x) (rotateAboutZ t ∘ x) + (fun x => B x * ψ x) (rotateAboutZ (-t) ∘ x) = 2 * Real.cos (↑2 * t) * (fun x => B x * ψ x) x
  · simp only [b]; /-> ⊢ B x * ψ (rotateAboutZ t ∘ x) + B x * ψ (rotateAboutZ (-t) ∘ x) = 2 * Real.cos (↑2 * t) * (B x * ψ x) -/ linear_combination B x*h.2.2 t x
lemma up (H:Facts) {ψ} (S:states.IsState ψ) : quantity≤V := by
  have L {φ} (h:states.IsState φ) : quantity≤ states.energy φ := csInf_le ⟨_,by rintro _ ⟨f,a,rfl⟩; exact low a H⟩ ⟨φ,h,rfl⟩
  by_cases I:Integrable fun x=>kinetic states.mass ψ x+states.potential x*ψ x^2
  swap
  --> I : ¬Integrable (fun x => kinetic states.mass ψ x + states.potential x * ψ x ^ 2) volume
  · have := L S; rw [Particles.energy,integral_undef I] at this; /-> this : quantity ≤ 0 -/ linarith [Vb.1]
  --> I : Integrable (fun x => kinetic states.mass ψ x + states.potential x * ψ x ^ 2) volume
  let Q (x:X) := ∑i,∑j∈Finset.Iio i,1/‖x i-x j‖
  let N (x:X) := ∑i,∑a,Z (K a)/‖x i-R a‖
  have P (x) : states.potential x=Q x-N x+V := by
    change coulomb nuclei x+V=_
    --> ⊢ coulomb nuclei x + V = Q x - N x + V
    simp [coulomb,nuclei,Q,N,Fin.sum_univ_four,K,R,Z,add_assoc]
  have J : Integrable fun x=>N x*ψ x^2 := by
    simp only [N,Finset.sum_mul]
    --> ⊢ Integrable (fun x => ∑ x_1, ∑ i, Z (K i) / ‖x x_1 - R i‖ * ψ x ^ 2) volume
    exact integrable_finset_sum _ fun i _=>integrable_finset_sum _ fun a _=>ia S _ _ _
  replace I : Integrable fun x=>kinetic states.mass ψ x+(Q x+V)*ψ x^2 := (I.fun_add J).congr (.of_forall fun x=>by simp only [P]; /-> x : Fin 8 → Space  ⊢ kinetic states.mass ψ x + (Q x - N x + V) * ψ x ^ 2 + N x * ψ x ^ 2 = kinetic states.mass ψ x + (Q x + V) * ψ x ^ 2 -/ ring)
  let F (t:ℝ) := (t^2-t)*(∫x,kinetic states.mass ψ x)+t*(∫x,kinetic states.mass ψ x+(Q x+V)*ψ x^2)+(1-t)*V
  have C : Continuous F := by fun_prop
  by_contra no
  --> no : ¬quantity ≤ V  ⊢ False
  apply no
  --> ⊢ quantity ≤ V
  suffices h:∀t>0,quantity≤F t by
    --> h : ∀ t > 0, quantity ≤ F t
    simpa [F] using ge_of_tendsto (C.continuousWithinAt (s:=Set.Ioi 0) (x:=0)) (eventually_nhdsWithin_of_forall h)
  intro t h
  --> t : ℝ;  h : t > 0
  have sc (f:X→ℝ) : ∫x,t^24*f (t • x)=∫x,f x := by
    rw [integral_const_mul,Measure.integral_comp_smul_of_nonneg volume f t (hR:=h.le)]
    --> ⊢ t ^ 24 * (t ^ Module.finrank ℝ X)⁻¹ • ∫ (x : X), f x = ∫ (x : X), f x
    simp [Module.finrank_pi_fintype,h.ne']
  have a : states.Allowed fun x=>ψ (t • x) := by
    obtain ⟨a,b,c⟩ := S.2.2.1
    --> a : (molecule 8 5 nuclei).Allowed ψ;  b : PureSpin 5 ψ;  c : HasAxialMomentum 2 ψ
    refine ⟨fun i j c d x=>a i j c d (t • x),fun j c x=>b j c (t • x),fun θ x=>?_⟩
    --> θ : ℝ;  x : Fin 8 → Space
    --> ⊢ (fun x => ψ (t • x)) (rotateAboutZ θ ∘ x) + (fun x => ψ (t • x)) (rotateAboutZ (-θ) ∘ x) = 2 * Real.cos (↑2 * θ) * (fun x => ψ (t • x)) x
    have this (θ) : t • (rotateAboutZ θ∘x)=rotateAboutZ θ∘(t • x) := by
      ext i k; /-> i : Fin 8;  k : Fin 3  ⊢ ((t • rotateAboutZ θ ∘ x) i).ofLp k = ((rotateAboutZ θ ∘ (t • x)) i).ofLp k -/ fin_cases k <;> simp [rotateAboutZ] <;> ring
    simp only [this]; /-> ⊢ ψ (rotateAboutZ θ ∘ (t • x)) + ψ (rotateAboutZ (-θ) ∘ (t • x)) = 2 * Real.cos (↑2 * θ) * ψ (t • x) -/ exact c _ _
  have c := S.1
  --> c : ContDiff ℝ (↑⊤) ψ
  have T : states.IsState fun x=>t^12*ψ (t • x) := by
    refine ⟨by fun_prop,(S.2.1.comp_smul h.ne').mul_left,al a _ (by simp) (by simp),?_⟩
    --> ⊢ ∫ (x : Fin 8 → Space), (fun x => t ^ 12 * ψ (t • x)) x ^ 2 = 1
    rw [←S.2.2.2,←sc fun x=>ψ x^2]; congr 1; ext x; /-> x : Fin 8 → Space  ⊢ (fun x => t ^ 12 * ψ (t • x)) x ^ 2 = t ^ 24 * ψ (t • x) ^ 2 -/ ring
  have nz : states.energy (fun x=>t^12*ψ (t • x))≠0 := fun e=>no (by linarith [L T,Vb.1])
  refine (L T).trans ?_
  --> ⊢ (states.energy fun x => t ^ 12 * ψ (t • x)) ≤ F t
  have i1 := (ik S).const_mul (t^2-t)
  --> i1 : Integrable (fun x => (t ^ 2 - t) * kinetic states.mass ψ x) volume
  have i2 := I.const_mul t
  --> i2 : Integrable (fun x => t * (kinetic states.mass ψ x + (Q x + V) * ψ x ^ 2)) volume
  have i3 := (ic S (F:=fun x=>ψ x^2) (c.continuous.pow 2) (by simp)).const_mul ((1-t)*V)
  --> i3 : Integrable (fun x => (1 - t) * V * ψ x ^ 2) volume
  have E := integral_add (i1.fun_add i2) i3
  --> E : ∫ (a : Fin 8 → Space), (t ^ 2 - t) * kinetic states.mass ψ a + t * (kinetic states.mass ψ a + (Q a + V) * ψ a ^ 2) + (1 - t) * V * ψ a ^ 2 = (∫ (a : Fin 8 → Space), (t ^ 2 - t) * kinetic states.mass ψ a + t * (kinetic states.mass ψ a + (Q a + V) * ψ a ^ 2)) + ∫ (a : Fin 8 → Space), (1 - t) * V * ψ a ^ 2
  rw [integral_add i1 i2] at E
  --> E : … = ((∫ (a : Fin 8 → Space), …) + ∫ (a : Fin 8 → Space), …) + …
  simp only [integral_const_mul,S.2.2.2,mul_one] at E
  --> E : … = (((t ^ 2 - t) * ∫ (a : Fin 8 → Space), kinetic states.mass ψ a) + t * ∫ (a : Fin 8 → Space), kinetic states.mass ψ a + (Q a + V) * ψ a ^ 2) + (1 - t) * V
  refine le_of_le_of_eq ?_ ((sc _).trans E)
  --> ⊢ … ≤ ∫ (x : X), t ^ 24 * ((t ^ 2 - t) * kinetic states.mass ψ (t • x) + t * (kinetic states.mass ψ (t • x) + (Q (t • x) + V) * ψ (t • x) ^ 2) + (1 - t) * V * ψ (t • x) ^ 2)
  refine integral_mono (Integrable.of_integral_ne_zero nz) ((((i1.fun_add i2).fun_add i3).comp_smul h.ne').const_mul _) fun x=>?_
  --> x : Fin 8 → Space
  --> ⊢ kinetic states.mass (fun x => t ^ 12 * ψ (t • x)) x + states.potential x * (fun x => t ^ 12 * ψ (t • x)) x ^ 2 ≤ …
  have d (y) : fderiv ℝ (fun x=>t^12*ψ (t • x)) x y=t^13*fderiv ℝ ψ (t • x) y := by
    have := c.differentiable (by simp)
    --> this : Differentiable ℝ ψ
    rw [fderiv_const_mul (by fun_prop),fderiv_comp_smul]; simp; /-> ⊢ t ^ 12 * (t * (fderiv ℝ ψ (t • x)) y) = t ^ 13 * (fderiv ℝ ψ (t • x)) y -/ ring
  have q : Q x=t*Q (t • x) := by
    simp only [Q,Finset.mul_sum,Pi.smul_apply,←smul_sub,norm_smul,Real.norm_of_nonneg h.le]
    --> ⊢ ∑ i, ∑ j < i, 1 / ‖x i - x j‖ = ∑ x_1, ∑ i < x_1, t * (1 / (t * ‖x x_1 - x i‖))
    congr! 2; /-> x✝¹ : Fin 8;  a✝¹ : x✝¹ ∈ Finset.univ;  x✝ : Fin 8;  a✝ : x✝ ∈ Finset.Iio x✝¹  ⊢ 1 / ‖x x✝¹ - x x✝‖ = t * (1 / (t * ‖x x✝¹ - x x✝‖)) -/ field_simp
  have n : 0≤N x := Finset.sum_nonneg fun i _=>Finset.sum_nonneg fun a _=>div_nonneg (Zp _).le (norm_nonneg _)
  simp only [P,kinetic,d,mul_pow,mul_div_assoc,←Finset.mul_sum]
  rw [q]
  linarith [mul_nonneg n (sq_nonneg (t^12*ψ (t • x)))]
def v3 (a b c:Space) := (a 2-b 2)*(a 2-c 2)*(b 2-c 2)
def v4 (e a b c d:Space) := e 0*e 1*((a 2-b 2)*(a 2-c 2)*(a 2-d 2)*v3 b c d)
def v5 (a b c d e:Space) := v4 a b c d e-v4 b a c d e+v4 c a b d e-v4 d a b c e+v4 e a b c d
def P (x:X) := v5 (x 0) (x 1) (x 2) (x 3) (x 4)*v3 (x 5) (x 6) (x 7)
lemma Pa : states.Allowed P := by
  refine ⟨fun i j a b x=>?_,fun j a x=>?_,fun t x=>?_⟩
  --> i j : Fin 8;  a : i ≠ j;  b : ↑i < 5 ↔ ↑j < 5;  x : Fin 8 → Space  ⊢ P (x ∘ ⇑(Equiv.swap i j)) = -P x
  · fin_cases i <;> fin_cases j <;> simp at a b <;> simp [P,Equiv.swap_apply_def] <;> unfold v5 v4 v3 <;> ring
  --> j : Fin 8;  a : 5 ≤ ↑j;  x : Fin 8 → Space  ⊢ P x = ∑ i with ↑i < 5, P (x ∘ ⇑(Equiv.swap i j))
  · rw [Finset.sum_filter,Fin.sum_univ_eight]
    --> ⊢ P x = (((((((if ↑0 < 5 then P (x ∘ ⇑(Equiv.swap 0 j)) else 0) + if ↑1 < 5 then P (x ∘ ⇑(Equiv.swap 1 j)) else 0) + if ↑2 < 5 then P (x ∘ ⇑(Equiv.swap 2 j)) else 0) + if ↑3 < 5 then P (x ∘ ⇑(Equiv.swap 3 j)) else 0) + if ↑4 < 5 then P (x ∘ ⇑(Equiv.swap 4 j)) else 0) + if ↑5 < 5 then P (x ∘ ⇑(Equiv.swap 5 j)) else 0) + if ↑6 < 5 then P (x ∘ ⇑(Equiv.swap 6 j)) else 0) + if ↑7 < 5 then P (x ∘ ⇑(Equiv.swap 7 j)) else 0
    fin_cases j <;> simp at a <;> simp [P,Equiv.swap_apply_def] <;> unfold v5 v4 v3 <;> ring
  --> t : ℝ;  x : Fin 8 → Space
  --> ⊢ P (rotateAboutZ t ∘ x) + P (rotateAboutZ (-t) ∘ x) = 2 * Real.cos (↑2 * t) * P x
  · have z (t y) : rotateAboutZ t y 2=y 2 := rfl
    have r (y) : rotateAboutZ t y 0*rotateAboutZ t y 1=2*Real.cos (2*t)*(y 0*y 1)-rotateAboutZ (-t) y 0*rotateAboutZ (-t) y 1 := by
      simp [rotateAboutZ,Real.cos_two_mul']; /-> ⊢ (Real.cos t * y.ofLp 0 - Real.sin t * y.ofLp 1) * (Real.sin t * y.ofLp 0 + Real.cos t * y.ofLp 1) = 2 * (Real.cos t ^ 2 - Real.sin t ^ 2) * (y.ofLp 0 * y.ofLp 1) - (Real.cos t * y.ofLp 0 + Real.sin t * y.ofLp 1) * (-(Real.sin t * y.ofLp 0) + Real.cos t * y.ofLp 1) -/ ring
    simp only [P,v5,v4,v3,Function.comp,z,r,Nat.cast_ofNat]; ring
lemma ex : ∃ψ,states.IsState ψ := …  -- left out, as it's proved elsewhere
theorem main : Facts → Claim (-57.18035) ∧ ¬Claim (6.66686) :=
  fun H=>by
  --> ⊢ Claim (-57.18035) ∧ ¬Claim 6.66686
  obtain ⟨ψ,S⟩ := ex
  --> ψ : (Fin 8 → Space) → ℝ;  S : states.IsState ψ
  exact ⟨le_csInf ⟨_,ψ,S,rfl⟩ (by rintro _ ⟨f,a,rfl⟩; exact low a H),not_le.2 ((up H S).trans_lt Vb.2)⟩
```
